# Pd³⁹⁺: beta decay: bounds proved in Lean

## Problem

I want rigorous lower and upper bounds on the probability that a sudden change of nuclear charge, as in beta decay, leaves the electrons unexcited in the palladium ion Pd³⁹⁺. The charge of the nucleus goes from 46 to 47, and nothing else changes. The probability is the squared overlap of the lowest states of total spin 3/2 before and after. The Hamiltonian is the nonrelativistic Coulomb one, with a fixed point nucleus.

## Result

The exact value is between 0.0 and 0.99999121.

## The claim in Lean 4

```lean
import Mathlib

open MeasureTheory

abbrev Space := EuclideanSpace ℝ (Fin 3)

/-- `N` quantum particles: their masses, their potential energy, and a condition on their wave function. -/
structure Particles (N : ℕ) where
  mass : Fin N → ℝ
  potential : (Fin N → Space) → ℝ
  Allowed : ((Fin N → Space) → ℝ) → Prop

def Particles.IsState {N : ℕ} (S : Particles N) (ψ : (Fin N → Space) → ℝ) : Prop :=
  ContDiff ℝ (⊤ : ℕ∞) ψ ∧ HasCompactSupport ψ ∧ S.Allowed ψ ∧ ∫ x, ψ x ^ 2 = 1

noncomputable def kinetic {N : ℕ} (mass : Fin N → ℝ) (ψ : (Fin N → Space) → ℝ)
    (x : Fin N → Space) : ℝ :=
  ∑ i, ∑ k, fderiv ℝ ψ x (Pi.single i (EuclideanSpace.single k 1)) ^ 2 / (2 * mass i)

noncomputable def Particles.energy {N : ℕ} (S : Particles N) (ψ : (Fin N → Space) → ℝ) : ℝ :=
  ∫ x, (kinetic S.mass ψ x + S.potential x * ψ x ^ 2)

noncomputable def Particles.groundEnergy {N : ℕ} (S : Particles N) : ℝ :=
  sInf (S.energy '' {ψ | S.IsState ψ})

/-- The Pauli principle for electrons, of which the first `up` have spin up and the rest spin down. -/
def Pauli {N : ℕ} (up : ℕ) (ψ : (Fin N → Space) → ℝ) : Prop :=
  ∀ i j : Fin N, i ≠ j → (i.val < up ↔ j.val < up) → ∀ x, ψ (x ∘ Equiv.swap i j) = -ψ x

/-- The Coulomb energy of electrons at `x`, among nuclei given as (charge, position). -/
noncomputable def coulomb {N : ℕ} (nuclei : List (ℝ × Space)) (x : Fin N → Space) : ℝ :=
  ∑ i, ((∑ j ∈ Finset.Iio i, 1 / ‖x i - x j‖) - (nuclei.map fun n => n.1 / ‖x i - n.2‖).sum)

/-- The Coulomb repulsion of the nuclei, with each pair counted once. -/
noncomputable def nuclearRepulsion : List (ℝ × Space) → ℝ
  | [] => 0
  | n :: rest => (rest.map fun m => n.1 * m.1 / ‖n.2 - m.2‖).sum + nuclearRepulsion rest

/-- `N` electrons, `up` of them with spin up, among fixed nuclei. -/
noncomputable def molecule (N up : ℕ) (nuclei : List (ℝ × Space)) : Particles N where
  mass _ := 1
  potential x := coulomb nuclei x + nuclearRepulsion nuclei
  Allowed := Pauli up

/-- The same particles, with a further condition on their wave function. -/
def Particles.restrict {N : ℕ} (S : Particles N) (P : ((Fin N → Space) → ℝ) → Prop) : Particles N :=
  { S with Allowed := fun ψ => S.Allowed ψ ∧ P ψ }

/-- The same particles, with `V` added to their potential energy. -/
def Particles.perturb {N : ℕ} (S : Particles N) (V : (Fin N → Space) → ℝ) : Particles N :=
  { S with potential := fun x => S.potential x + V x }

/-- The energy levels, by the min-max principle. They are counted from 0, with multiplicity. -/
noncomputable def Particles.level {N : ℕ} (S : Particles N) (k : ℕ) : ℝ :=
  sInf {E | ∃ ψ : Fin (k + 1) → (Fin N → Space) → ℝ, ∀ c : Fin (k + 1) → ℝ, ∑ a, c a ^ 2 = 1 →
    S.IsState (∑ a, c a • ψ a) ∧ S.energy (∑ a, c a • ψ a) ≤ E}

noncomputable def mean {N : ℕ} (f ψ : (Fin N → Space) → ℝ) : ℝ :=
  ∫ x, f x * ψ x ^ 2

/-- The value of `A` in the ground state, or its least value if there are several: the lower limit of
`A ψ` as the energy of `ψ` tends to the lowest. -/
noncomputable def Particles.groundValue {N : ℕ} (S : Particles N) (A : ((Fin N → Space) → ℝ) → ℝ) : ℝ :=
  sSup {a | ∃ ε > 0, ∀ ψ, S.IsState ψ → S.energy ψ ≤ S.groundEnergy + ε → a ≤ A ψ}

/-- Fock's condition that the spin can't be raised. With `Pauli up`, it makes the total spin exactly `up - N / 2`. -/
def PureSpin {N : ℕ} (up : ℕ) (ψ : (Fin N → Space) → ℝ) : Prop :=
  ∀ j : Fin N, up ≤ j.val → ∀ x, ψ x = ∑ i : Fin N with i.val < up, ψ (x ∘ Equiv.swap i j)

/-- The value of `A` between the lowest states of `S` and `T`: the lower limit of `A ψ φ` as the
energies of `ψ` and `φ` tend to the lowest. -/
noncomputable def transitionValue {N M : ℕ} (S : Particles N) (T : Particles M)
    (A : ((Fin N → Space) → ℝ) → ((Fin M → Space) → ℝ) → ℝ) : ℝ :=
  sSup {a | ∃ ε > 0, ∀ ψ φ, S.IsState ψ → T.IsState φ →
    S.energy ψ ≤ S.groundEnergy + ε → T.energy φ ≤ T.groundEnergy + ε → a ≤ A ψ φ}

noncomputable def nuclei : List (ℝ × Space) :=
  [(46, !₂[0, 0, 0])]

noncomputable def decayed : List (ℝ × Space) :=
  [(47, !₂[0, 0, 0])]

noncomputable def before : Particles 7 :=
  (molecule 7 5 nuclei).restrict fun ψ =>
    PureSpin 5 ψ

noncomputable def after : Particles 7 :=
  (molecule 7 5 decayed).restrict fun ψ =>
    PureSpin 5 ψ

noncomputable def quantity : ℝ :=
  transitionValue before after fun ψ φ =>
    (∫ x, φ x * ψ x) ^ 2

def Claim (bound : ℝ) : Prop :=
  bound ≤ quantity
```

## Numerical facts

These assertions were checked in ball arithmetic. The proof assumes them, as the proposition `Facts` about exact real numbers, with their definitions in the namespace `Numerics`. A body of `...` stands for an array in the certificate.

```python
# Left out here: 62 repetitive lines, which define qm_gauss_derivative, qm_gauss_coefficient, qm_boys_down, qm_hermite_coulomb, qm_expansion, qm_product, qm_overlap, qm_slopes, qm_triple.

def ll(i: Nat, k: Nat) -> Nat:
    return 1 if i == k+1 or (i == 4 and k < 2) else 0
def aa(i: Nat) -> Real:
    return 453 if i == 0 else (26.5 if i == 4 else 72.4)
def ov(i: Nat, j: Nat) -> Real:
    return prod(qm_overlap(aa(i),0,ll(i,k),aa(j),0,ll(j,k)) for k in range(3))
def ki(i: Nat) -> Real:
    return sum(prod(qm_slopes(aa(i),0,ll(i,j),aa(i),0,ll(i,j)) if j == k else qm_overlap(aa(i),0,ll(i,j),aa(i),0,ll(i,j)) for j in range(3)) for k in range(3))
def pr(i: Nat, k: Nat, t: Nat) -> Real:
    return qm_product(aa(i),0,ll(i,k),aa(i),0,ll(i,k),t)
def nu(i: Nat) -> Real:
    return 2*pi/(aa(i)+aa(i))*sum(pr(i,0,t)*sum(pr(i,1,u)*sum(pr(i,2,v)*qm_hermite_coulomb(aa(i)+aa(i),t,u,v,0,0,0) for v in range(ll(i,2)+ll(i,2)+1)) for u in range(ll(i,1)+ll(i,1)+1)) for t in range(ll(i,0)+ll(i,0)+1))
assert all(0 < ov(i,i) for i in range(5))
assert all(i == j or ov(i,j) == 0 for i in range(5) for j in range(5))
def en(i: Nat) -> Real:
    return (ki(i)/2-40*nu(i))/ov(i,i)
assert sum(en(i) for i in range(5))+sum(en(i) for i in range(2)) < -2155
```

## Proof

Comments that start with `-->` or `/->` are Lean's own output: what is new in the first goal and its hypotheses before the next tactic, apart from very long entries. In them, … is a subterm that hasn't changed since that goal or hypothesis was last shown.

```lean
-- Left out here: 982 repetitive declarations (Config, unit, unitOf, …, gto_repulsion).
section
open QM Finset
noncomputable section
def dd (u : ℕ → Orbital) (a b c d e : Space) : ℝ := (Matrix.of fun i k : Fin 5 => u k (![a,b,c,d,e] i)).det
lemma occ (u : ℕ → Orbital) (x) : occupy 7 5 u u x = dd u (x 0) (x 1) (x 2) (x 3) (x 4) * (u 0 (x 5)*u 1 (x 6)-u 1 (x 5)*u 0 (x 6)) / √(Slater.count 7 5) := by
  unfold occupy slater
  --> ⊢ (Matrix.of fun i k => sameSpin 5 i k * (fun i => if ↑i < 5 then u ↑i else u (↑i - 5)) k (x i)).det / √(Slater.count 7 5) = …
  congr 1
  --> ⊢ (Matrix.of fun i k => sameSpin 5 i k * (fun i => if ↑i < 5 then u ↑i else u (↑i - 5)) k (x i)).det = dd u (x 0) (x 1) (x 2) (x 3) (x 4) * (u 0 (x 5) * u 1 (x 6) - u 1 (x 5) * u 0 (x 6))
  rw [← Matrix.det_submatrix_equiv_self (finSumFinEquiv (m:=5) (n:=2)), ← Matrix.det_fin_two_of, dd, ← Matrix.det_fromBlocks_zero₂₁ _ 0]
  --> ⊢ (….submatrix ⇑finSumFinEquiv ⇑finSumFinEquiv).det = (Matrix.fromBlocks (Matrix.of fun i k => u (↑k) (![x 0, x 1, x 2, x 3, x 4] i)) 0 0 !![u 0 (x 5), u 1 (x 5); u 0 (x 6), u 1 (x 6)]).det
  congr 1
  --> ⊢ … ⇑finSumFinEquiv ⇑finSumFinEquiv = Matrix.fromBlocks … 0 0 …
  ext (i|i) (j|j) <;> fin_cases i <;> fin_cases j <;> first | exact one_mul _ | exact zero_mul _
set_option maxHeartbeats 4000000 in
lemma cram (u : ℕ → Orbital) (a b c d e f) (k) (h : k<2) : dd u a b c d e * u k f = dd u f b c d e * u k a + dd u a f c d e * u k b + dd u a b f d e * u k c + dd u a b c f e * u k d + dd u a b c d f * u k e := by
  let M := Matrix.of fun i k : Fin 5 => u k (![a,b,c,d,e] i)
  have := congrFun (Matrix.mulVec_cramer M.transpose (fun k => u k f)) ⟨k,by omega⟩
  --> this : M.transpose.mulVec (M.transpose.cramer fun k => u (↑k) f) ⟨k, ⋯⟩ = (M.transpose.det • fun k => u (↑k) f) ⟨k, ⋯⟩
  simp only [Matrix.mulVec, dotProduct, Matrix.cramer_transpose_apply, Matrix.det_transpose, Fin.sum_univ_five] at this
  --> this : M.transpose ⟨k, ⋯⟩ 0 * (M.updateRow 0 fun k => u (↑k) f).det + M.transpose ⟨k, ⋯⟩ 1 * (M.updateRow 1 fun k => u (↑k) f).det + M.transpose ⟨k, ⋯⟩ 2 * (M.updateRow 2 fun k => u (↑k) f).det + M.transpose ⟨k, ⋯⟩ 3 * (M.updateRow 3 fun k => u (↑k) f).det + M.transpose ⟨k, ⋯⟩ 4 * (M.updateRow 4 fun k => u (↑k) f).det = (M.det • fun k => u (↑k) f) ⟨k, ⋯⟩
  refine this.symm.trans ?_
  --> ⊢ M.transpose ⟨k, ⋯⟩ 0 * (M.updateRow 0 fun k => u (↑k) f).det + M.transpose ⟨k, ⋯⟩ 1 * (M.updateRow 1 fun k => u (↑k) f).det + M.transpose ⟨k, ⋯⟩ 2 * (M.updateRow 2 fun k => u (↑k) f).det + M.transpose ⟨k, ⋯⟩ 3 * (M.updateRow 3 fun k => u (↑k) f).det + M.transpose ⟨k, ⋯⟩ 4 * (M.updateRow 4 fun k => u (↑k) f).det = …
  iterate 4 refine congrArg₂ (· + ·) ?_ ?_
  --> ⊢ M.transpose ⟨k, ⋯⟩ 0 * (M.updateRow 0 fun k => u (↑k) f).det = dd u f b c d e * u k a
  all_goals
    rw [mul_comm]
    refine congrArg₂ (· * ·) (congrArg Matrix.det ?_) rfl
    ext i j
    fin_cases i <;> simp [M, Matrix.updateRow_apply]
lemma pspin (u : ℕ → Orbital) : PureSpin 5 (occupy 7 5 u u) := …  -- left out, as it's proved elsewhere
def ion (Z : ℝ) := (molecule 7 5 [(Z, !₂[0,0,0])]).restrict (PureSpin 5)
def bare : Particles 7 := ⟨fun _ => 1, fun x => ∑ i, -40*(1/‖x i-0‖), fun _ => True⟩
def TT (f : Config 7 → ℝ) := (∑ i, ∫ x, gradSqOf i f x)/2
def WW (f : Config 7 → ℝ) := ∑ i, ∫ x, 1/‖x i-0‖*f x^2
def VV (f : Config 7 → ℝ) := ∑ i, ∑ j ∈ Iio i, ∫ x, 1/‖x i-x j‖*f x^2
lemma wion (Z) : Weight (ion Z).potential := (regular_molecule 7 5 _).weight
lemma wbare : Weight bare.potential := by unfold bare; dsimp only; /-> ⊢ Weight fun x => ∑ i, -40 * (1 / ‖x i - 0‖) -/ fun_prop
lemma eion (Z) {f} (h : Test f) : (ion Z).energy f = TT f-Z*WW f+VV f := by
  have z : (!₂[0,0,0] : Space)=0 := by ext i; /-> i : Fin 3  ⊢ !₂[0, 0, 0].ofLp i = WithLp.ofLp 0 i -/ fin_cases i <;> rfl
  have p (x) : (ion Z).potential x*f x^2 = (∑ i, ∑ j ∈ Iio i, 1/‖x i-x j‖*f x^2)-Z*∑ i, 1/‖x i-0‖*f x^2 := by
    simp [ion,Particles.restrict,molecule,coulomb,nuclearRepulsion,z,div_eq_mul_inv,← sum_mul,← mul_sum]; /-> ⊢ (∑ x_1, ∑ x_2 < x_1, ‖x x_1 - x x_2‖⁻¹ - Z * ∑ i, ‖x i‖⁻¹) * f x ^ 2 = (∑ i, ∑ i_1 < i, ‖x i - x i_1‖⁻¹) * f x ^ 2 - Z * ((∑ i, ‖x i‖⁻¹) * f x ^ 2) -/ ring
  rw [energy_eq (wion Z) h.trial]
  --> ⊢ ∑ i, (∫ (x : Config 7), gradSqOf i f x) / (2 * (ion Z).mass i) + ∫ (x : Fin 7 → Space), (ion Z).potential x * f x ^ 2 = TT f - Z * WW f + VV f
  simp (disch := fun_prop) only [p,integral_sub,integral_const_mul,integral_finsetSum]
  --> ⊢ … + ((∑ x, ∑ i < x, ∫ (a : Fin 7 → Space), 1 / ‖a x - a i‖ * f a ^ 2) - Z * ∑ i, ∫ (a : Fin 7 → Space), 1 / ‖a i - 0‖ * f a ^ 2) = TT f - Z * WW f + VV f
  simp only [TT,WW,VV,ion,Particles.restrict,molecule,mul_one,← sum_div]; /-> ⊢ (∑ i, ∫ (x : Config 7), gradSqOf i f x) / 2 + … = ((∑ i, ∫ (x : Config 7), gradSqOf i f x) / 2 - Z * ∑ i, ∫ (x : Config 7), 1 / ‖x i - 0‖ * f x ^ 2) + ∑ i, ∑ j < i, ∫ (x : Config 7), 1 / ‖x i - x j‖ * f x ^ 2 -/ ring
lemma ebare {f} (h : Test f) : bare.energy f = TT f-40*WW f := by
  rw [energy_eq wbare h.trial]
  --> ⊢ ∑ i, (∫ (x : Config 7), gradSqOf i f x) / (2 * bare.mass i) + ∫ (x : Fin 7 → Space), bare.potential x * f x ^ 2 = TT f - 40 * WW f
  simp only [bare,← mul_sum,mul_assoc,sum_mul]
  --> ⊢ ∑ x, (∫ (x_1 : Config 7), gradSqOf x f x_1) / (2 * 1) + ∫ (x : Fin 7 → Space), -40 * ∑ i, 1 / ‖x i - 0‖ * f x ^ 2 = TT f - 40 * WW f
  simp (disch := fun_prop) only [integral_const_mul,integral_finsetSum]
  --> ⊢ … + -40 * ∑ i, ∫ (a : Fin 7 → Space), 1 / ‖a i - 0‖ * f a ^ 2 = TT f - 40 * WW f
  simp only [TT,WW,mul_one,← sum_div]; /-> ⊢ (∑ i, ∫ (x : Config 7), gradSqOf i f x) / 2 + … = (∑ i, ∫ (x : Config 7), gradSqOf i f x) / 2 - 40 * ∑ i, ∫ (x : Config 7), 1 / ‖x i - 0‖ * f x ^ 2 -/ ring
lemma compar {f} (h : Test f) : (ion 46).energy f ≤ 1.15*bare.energy f+210*∫ x, f x^2 := by
  have : VV f ≤ ∑ i : Fin 7, ∑ j ∈ Iio i, ((∫ x, gradSqOf i f x)+(∫ x, gradSqOf j f x)+800*∫ x, f x^2)/80 := by
    refine sum_le_sum fun i _ => sum_le_sum fun j hj => ?_
    --> i : Fin 7;  x✝ : i ∈ univ;  j : Fin 7;  hj : j ∈ Iio i
    --> ⊢ ∫ (x : Config 7), 1 / ‖x i - x j‖ * f x ^ 2 ≤ …
    have a := coulomb_pair_le h (mem_Iio.1 hj).ne 20
    --> a : 2 * 20 * ∫ (x : Config 7), 1 / ‖x j - x i‖ * f x ^ 2 ≤ (∫ (x : Config 7), gradSqOf j f x) + 20 ^ 2 * ∫ (x : Config 7), f x ^ 2
    have b := coulomb_pair_le h (mem_Iio.1 hj).ne' 20
    --> b : 2 * 20 * ∫ (x : Config 7), 1 / ‖x i - x j‖ * f x ^ 2 ≤ (∫ (x : Config 7), gradSqOf i f x) + 20 ^ 2 * ∫ (x : Config 7), f x ^ 2
    have e (x : Config 7) := norm_sub_rev (x j) (x i)
    --> e : ∀ (x : Config 7), ‖x j - x i‖ = ‖x i - x j‖
    simp only [e] at a
    --> a : 2 * 20 * ∫ (x : Config 7), 1 / ‖x i - x j‖ * f x ^ 2 ≤ …
    linarith
  have e (i : Fin 7) : Iio i = univ.filter (fun j => j < i) := by ext; /-> ⊢ a✝ ∈ Iio i ↔ a✝ ∈ {j | j < i} -/ simp
  simp only [e,sum_filter,Fin.sum_univ_seven,Fin.reduceLT,if_true,if_false] at this
  rw [eion _ h,ebare h,TT,Fin.sum_univ_seven]
  linarith
lemma witness {f g : Config 7 → ℝ} (hf : Test f) (hg : Test g) : WW g-WW f ≤ 126000*((∫ x, f x^2)+(∫ x, g x^2)-2*∫ x, g x*f x)+(TT f+TT g)/4500 := by
  have k (i : Fin 7) : (∫ x, 1/‖x i-0‖*g x^2)-(∫ x, 1/‖x i-0‖*f x^2) ≤ 18000*((∫ x, f x^2)+(∫ x, g x^2)-2*∫ x, g x*f x)+((∫ x, gradSqOf i f x)+∫ x, gradSqOf i g x)/9000 := by
    have : (∫ x, 1/‖x i-0‖*g x^2-1/‖x i-0‖*f x^2) ≤ ∫ x, 18000*(f x^2+g x^2-2*(g x*f x))+(1/36000)*(1/‖x i-0‖^2*f x^2+1/‖x i-0‖^2*g x^2) := by
      refine integral_mono (by fun_prop) (by fun_prop) fun x => ?_
      --> x : Config 7
      --> ⊢ 1 / ‖x i - 0‖ * g x ^ 2 - 1 / ‖x i - 0‖ * f x ^ 2 ≤ 18000 * (f x ^ 2 + g x ^ 2 - 2 * (g x * f x)) + 1 / 36000 * (1 / ‖x i - 0‖ ^ 2 * f x ^ 2 + 1 / ‖x i - 0‖ ^ 2 * g x ^ 2)
      simp only [← one_div_pow]
      --> ⊢ … ≤ … + 1 / 36000 * ((1 / ‖x i - 0‖) ^ 2 * f x ^ 2 + (1 / ‖x i - 0‖) ^ 2 * g x ^ 2)
      generalize 1/‖x i-0‖=r
      --> r : ℝ  ⊢ r * g x ^ 2 - r * f x ^ 2 ≤ … + 1 / 36000 * (r ^ 2 * f x ^ 2 + r ^ 2 * g x ^ 2)
      nlinarith [sq_nonneg (r*(f x-g x)),sq_nonneg (36000*(g x-f x)-r*(f x+g x))]
    simp (disch := fun_prop) only [integral_add,integral_sub,integral_const_mul] at this
    --> this : (∫ (a : Config 7), 1 / ‖a i - 0‖ * g a ^ 2) - ∫ (a : Config 7), 1 / ‖a i - 0‖ * f a ^ 2 ≤ 18000 * (((∫ (a : Config 7), f a ^ 2) + ∫ (a : Config 7), g a ^ 2) - 2 * ∫ (a : Config 7), g a * f a) + 1 / 36000 * ((∫ (a : Config 7), 1 / ‖a i - 0‖ ^ 2 * f a ^ 2) + ∫ (a : Config 7), 1 / ‖a i - 0‖ ^ 2 * g a ^ 2)
    linarith [hardy_nucleus hf i 0,hardy_nucleus hg i 0]
  simp only [WW,TT,Fin.sum_univ_seven]
  linarith [k 0,k 1,k 2,k 3,k 4,k 5,k 6]
end
end

-- Module A
def A.Facts : Prop :=
  (∀ «i» : ℕ, «i» < (5 : ℕ) → ((0 : ℝ) < (Numerics.«ov» «i» «i»))) ∧
  (∀ «i» : ℕ, «i» < (5 : ℕ) → (∀ «j» : ℕ, «j» < (5 : ℕ) → ((«i» = «j») ∨ ((Numerics.«ov» «i» «j») = (0 : ℝ))))) ∧
  (((∑ «i» ∈ Finset.range (5 : ℕ), (Numerics.«en» «i»)) + (∑ «i» ∈ Finset.range (2 : ℕ), (Numerics.«en» «i»))) < (-(2155 : ℝ))) ∧
  True
section
open QM Finset Numerics
noncomputable section
def gg (i : ℕ) := gto (aa i) 0 (fun k => ll i k)
lemma ap (i) : 0<aa i := by unfold aa; split_ifs <;> norm_num
@[fun_prop] lemma tg (i) : Trial (gg i) := by have := ap i; unfold gg; /-> this : 0 < aa i  ⊢ Trial (gto (aa i) 0 fun k => ll i ↑k) -/ fun_prop (disch := assumption)
def uu (i : ℕ) : Orbital := fun x => (√(ov i i))⁻¹*gg i x
lemma og (i j) : ∫ x, gg i x*gg j x = ov i j := by
  unfold gg; rw [gto_overlap (add_pos (ap i) (ap j))]; /-> ⊢ ∏ k, qm_overlap (aa i) (WithLp.ofLp 0 k) (ll i ↑k) (aa j) (WithLp.ofLp 0 k) (ll j ↑k) = ov i j -/ simp [ov,prod_range]
lemma eg (i) : form₁ (fun x => -40*(1/‖x-0‖)) (gg i) (gg i) = ki i/2-40*nu i := by
  have p := add_pos (ap i) (ap i)
  --> p : 0 < aa i + aa i
  rw [form₁_eq (by fun_prop) (tg i) (tg i)]
  --> ⊢ ∑ k, (∫ (x : Space), pd (unit k) (gg i) x * pd (unit k) (gg i) x) / 2 + ∫ (x : Space), -40 * (1 / ‖x - 0‖) * (gg i x * gg i x) = ki i / 2 - 40 * nu i
  have a : ∫ x, 1/‖x-0‖*(gg i x*gg i x) = nu i := by
    unfold gg; rw [gto_coulomb p]; /-> ⊢ (2 * Real.pi / (aa i + aa i) * hermiteSum (aa i) 0 (fun k => ll i ↑k) (aa i) 0 (fun k => ll i ↑k) fun t => hermiteCoulomb 0 (aa i + aa i) t (productCentre (aa i) 0 (aa i) 0 - 0)) = nu i -/ simp [nu,pr,hermiteSum,hermiteCoulomb_eq,productCentre]
  have b : ∑ k, ∫ x, pd (unit k) (gg i) x*pd (unit k) (gg i) x = ki i := by
    simp [gg,gto_slopes p,ki,sum_range,prod_range,Fin.val_inj]
  simp only [mul_assoc,integral_const_mul,a,← sum_div,b]; /-> ⊢ ki i / 2 + -40 * nu i = ki i / 2 - 40 * nu i -/ ring
lemma trialb (h : A.Facts) : (∀ Z, Regular (ion Z)) ∧ (ion 46).groundEnergy ≤ -2268 := by
  obtain ⟨p,o,e⟩ := h
  --> p : ∀ i < 5, 0 < ov i i;  o : ∀ i < 5, ∀ j < 5, i = j ∨ ov i j = 0
  --> e : ∑ i ∈ range 5, en i + ∑ i ∈ range 2, en i < -2155 ∧ True
  have O : Orbitals 5 uu := by
    refine ⟨fun i _ => by unfold uu; fun_prop,fun i hi j hj => ?_⟩
    --> i : ℕ;  hi : i < 5;  j : ℕ;  hj : j < 5  ⊢ ∫ (y : Space), uu i y * uu j y = if i = j then 1 else 0
    simp only [uu,mul_mul_mul_comm _ (gg i _),integral_const_mul,og]
    --> ⊢ (√(ov i i))⁻¹ * (√(ov j j))⁻¹ * ov i j = if i = j then 1 else 0
    have q := p i (by simpa using hi)
    --> q : 0 < ov i i
    split_ifs with c
    --> c : i = j  ⊢ (√(ov i i))⁻¹ * (√(ov j j))⁻¹ * ov i j = 1
    · subst c; /-> hj : i < 5  ⊢ (√(ov i i))⁻¹ * (√(ov i i))⁻¹ * ov i i = 1 -/ rw [← mul_inv,Real.mul_self_sqrt q.le,inv_mul_cancel₀ q.ne']
    --> c : ¬i = j  ⊢ (√(ov i i))⁻¹ * (√(ov j j))⁻¹ * ov i j = 0
    · rw [(o i (by simpa using hi) j (by simpa using hj)).resolve_left c]; /-> ⊢ (√(ov i i))⁻¹ * (√(ov j j))⁻¹ * 0 = 0 -/ simp
  have O2 : Orbitals 2 uu := ⟨fun i _ => O.trial i (by omega),fun i _ j _ => O.overlap i (by omega) j (by omega)⟩
  obtain ⟨t,pa,n⟩ := occupy_spec (N:=7) O O2 rfl
  --> t : Trial (occupy 7 5 uu uu);  pa : Pauli 5 (occupy 7 5 uu uu)
  --> n : ∫ (x : Config 7), occupy 7 5 uu uu x ^ 2 = 1
  have ad (Z) : Admits (ion Z).Allowed (occupy 7 5 uu uu) := ((smoothable_pauli 5).and (smoothable_spin 5)).admits t ⟨pa,pspin uu⟩
  have R (Z) : Regular (ion Z) := by
    refine (regular_molecule 7 5 _).restrict (ad Z) (by rw [n]; norm_num) ?_
    --> ⊢ ∀ (t : ℝ) (f g : Config 7 → ℝ), Test f → Test g → PureSpin 5 f → PureSpin 5 g → PureSpin 5 fun x => t * f x + g x
    intro t f g _ _ a b j hj x
    --> t : ℝ;  f g : Config 7 → ℝ;  a✝¹ : Test f;  a✝ : Test g;  a : PureSpin 5 f;  b : PureSpin 5 g
    --> j : Fin 7;  hj : 5 ≤ ↑j;  x : Fin 7 → Space
    --> ⊢ (fun x => t * f x + g x) x = ∑ i with ↑i < 5, (fun x => t * f x + g x) (x ∘ ⇑(Equiv.swap i j))
    simp only [sum_add_distrib,← mul_sum,← a j hj x,← b j hj x]
  refine ⟨R,(R 46).groundEnergy_le (ad 46) (by rw [n]; norm_num) ?_⟩
  --> ⊢ (ion 46).energy (occupy 7 5 uu uu) ≤ -2268 * ∫ (x : Config 7), occupy 7 5 uu uu x ^ 2
  have tb : TwoBody bare.potential 0 (fun x => -40*(1/‖x-0‖)) (fun _ _ => 0) := { eq := by simp [bare], symm := by simp }
  --> tb : TwoBody bare.potential 0 (fun x => -40 * (1 / ‖x - 0‖)) fun x x_1 => 0
  have s := (elements_form (S:=bare) (fun _ => rfl) tb).single O O2 rfl
  have eu (m) (hm : m≤5) : ∑ i ∈ range m, form₁ (fun x => -40*(1/‖x-0‖)) (uu i) (uu i) = ∑ i ∈ range m, en i := by
    refine sum_congr rfl fun i hi => ?_
    --> i : ℕ;  hi : i ∈ range m  ⊢ form₁ (fun x => -40 * (1 / ‖x - 0‖)) (uu i) (uu i) = en i
    have q := p i (by simp at hi ⊢; /-> hi : i < m  ⊢ i < 5 -/ omega)
    --> q : 0 < ov i i
    have k := form₁_sum_sum (V:=fun x => -40*(1/‖x-0‖)) (by fun_prop) {i} {i} (fun i => (√(ov i i))⁻¹) (fun i => (√(ov i i))⁻¹) (fun i _ => tg i) (fun i _ => tg i)
    --> k : (form₁ (fun x => -40 * (1 / ‖x - 0‖)) (fun x => ∑ i ∈ {i}, (√(ov i i))⁻¹ * gg i x) fun x => ∑ j ∈ {i}, (√(ov j j))⁻¹ * gg j x) = ∑ i_1 ∈ {i}, ∑ j ∈ {i}, (√(ov i_1 i_1))⁻¹ * form₁ (fun x => -40 * (1 / ‖x - 0‖)) (gg i_1) (gg j) * (√(ov j j))⁻¹
    simp only [sum_singleton,eg] at k
    --> k : (form₁ (fun x => -40 * (1 / ‖x - 0‖)) (fun x => (√(ov i i))⁻¹ * gg i x) fun x => (√(ov i i))⁻¹ * gg i x) = (√(ov i i))⁻¹ * (ki i / 2 - 40 * nu i) * (√(ov i i))⁻¹
    refine k.trans ?_
    --> ⊢ (√(ov i i))⁻¹ * (ki i / 2 - 40 * nu i) * (√(ov i i))⁻¹ = en i
    rw [mul_right_comm,← mul_inv,Real.mul_self_sqrt q.le,en]; /-> ⊢ (ov i i)⁻¹ * (ki i / 2 - 40 * nu i) = (ki i / 2 - 40 * nu i) / ov i i -/ ring
  rw [eu 5 le_rfl,eu 2 (by omega),form_self] at s
  simp at s
  --> s : bare.energy (occupy 7 5 uu uu) = ∑ i ∈ range 5, en i + ∑ i ∈ range 2, en i
  obtain ⟨F,a,-⟩ := ad 46
  --> F : ℕ → Config 7 → ℝ;  a : Approximates F (occupy 7 5 uu uu)
  have l := le_of_tendsto_of_tendsto' (a.tendsto_form a (wion 46)) (((a.tendsto_form a wbare).const_mul 1.15).add (a.value.sq.integral.const_mul 210)) (fun k => by simpa only [form_self] using compar (a.test k))
  --> l : form (ion 46) (occupy 7 5 uu uu) (occupy 7 5 uu uu) ≤ 1.15 * form bare (occupy 7 5 uu uu) (occupy 7 5 uu uu) + 210 * ∫ (x : Config 7), occupy 7 5 uu uu x ^ 2
  simp only [form_self,n] at l ⊢
  --> l : (ion 46).energy (occupy 7 5 uu uu) ≤ 1.15 * bare.energy (occupy 7 5 uu uu) + 210 * 1
  --> ⊢ (ion 46).energy (occupy 7 5 uu uu) ≤ -2268 * 1
  linarith
end
end

-- Module Main
theorem Facts.A (h : _root_.Facts) : A.Facts :=
  ⟨h.1, h.2.1, h.2.2.1, trivial⟩
section
open QM Finset
lemma scal {Z Y f} (R : Regular (ion Z)) (h : (ion Y).IsState f) (t : ℝ) (ht : 0<t) : (ion Z).groundEnergy ≤ t^2*TT f-Z*t*WW f+t*VV f := by
  have S := fun g : Config 7 → ℝ => similarity (Q:=LinearIsometryEquiv.refl ℝ Space) (a:=0) ht g
  simp only [LinearIsometryEquiv.coe_refl,id,add_zero] at S
  --> S : ∀ (g : Config 7 → ℝ), (∫ (x : Config 7), g fun i => t • x i) = (∫ (x : Config 7), g x) / t ^ (7 * 3) ∧ (Test g → Test fun x => g fun i => t • x i) ∧ ∀ (j : Fin 7) (x : Config 7), gradSqOf j (fun x => g fun i => t • x i) x = t ^ 2 * gradSqOf j g fun i => t • x i
  let g := fun x : Config 7 => f fun i => t • x i
  have tg : Test g := (S f).2.1 ⟨h.1,h.2.1⟩
  have l := R.le_groundEnergy_iff.1 le_rfl g tg ⟨fun i j a b x => h.2.2.1.1 i j a b (fun i => t • x i),fun j a x => h.2.2.1.2 j a (fun i => t • x i)⟩
  --> l : (ion Z).groundEnergy * ∫ (x : Fin 7 → Space), g x ^ 2 ≤ (ion Z).energy g
  have n : ∫ x, g x^2 = 1/t^21 := by rw [← h.2.2.2]; /-> ⊢ ∫ (x : Config 7), g x ^ 2 = (∫ (x : Fin 7 → Space), f x ^ 2) / t ^ 21 -/ exact (S fun x => f x^2).1
  have k (v : Config 7 → Space) (hv : ∀ x : Config 7, v (fun i => t • x i)=t • v x) : ∫ x, 1/‖v x‖*g x^2 = t*((∫ x, 1/‖v x‖*f x^2)/t^(7*3)) := by
    rw [← (S _).1,← integral_const_mul]
    --> ⊢ … = ∫ (a : Config 7), t * (1 / ‖v fun i => t • a i‖ * (f fun i => t • a i) ^ 2)
    congr 1; ext x
    --> x : Config 7  ⊢ 1 / ‖v x‖ * g x ^ 2 = t * (1 / ‖v fun i => t • x i‖ * (f fun i => t • x i) ^ 2)
    simp only [hv,norm_smul,Real.norm_of_nonneg ht.le,g]; /-> ⊢ 1 / ‖v x‖ * (f fun i => t • x i) ^ 2 = t * (1 / (t * ‖v x‖) * (f fun i => t • x i) ^ 2) -/ field_simp
  have a : WW g=t*(WW f/t^21) := by
    simp only [WW,sum_div,mul_sum]
    --> ⊢ ∑ i, ∫ (x : Config 7), 1 / ‖x i - 0‖ * g x ^ 2 = ∑ i, t * ((∫ (x : Config 7), 1 / ‖x i - 0‖ * f x ^ 2) / t ^ 21)
    exact sum_congr rfl fun i _ => k _ (by simp)
  have b : VV g=t*(VV f/t^21) := by
    simp only [VV,sum_div,mul_sum]
    --> ⊢ ∑ i, ∑ j < i, ∫ (x : Config 7), 1 / ‖x i - x j‖ * g x ^ 2 = ∑ x, ∑ i < x, t * ((∫ (x_1 : Config 7), 1 / ‖x_1 x - x_1 i‖ * f x_1 ^ 2) / t ^ 21)
    exact sum_congr rfl fun i _ => sum_congr rfl fun j _ => k _ (by simp [smul_sub])
  have c (i) : ∫ x, gradSqOf i g x = t^2*((∫ x, gradSqOf i f x)/t^21) := by
    simp only [g,(S f).2.2,integral_const_mul,(S (gradSqOf i f)).1]
  rw [eion Z tg,n,a,b] at l
  --> l : (ion Z).groundEnergy * (1 / t ^ 21) ≤ TT g - Z * (t * (WW f / t ^ 21)) + t * (VV f / t ^ 21)
  simp only [TT,c,← mul_sum,← sum_div] at l ⊢
  --> l : (ion Z).groundEnergy * (1 / t ^ 21) ≤ t ^ 2 * ((∑ i, ∫ (x : Config 7), gradSqOf i f x) / t ^ 21) / 2 - Z * (t * (WW f / t ^ 21)) + t * (VV f / t ^ 21)
  --> ⊢ (ion Z).groundEnergy ≤ t ^ 2 * ((∑ i, ∫ (x : Config 7), gradSqOf i f x) / 2) - Z * t * WW f + t * VV f
  rw [← div_le_div_iff_of_pos_right (pow_pos ht 21)]
  --> ⊢ (ion Z).groundEnergy / t ^ 21 ≤ (… + t * VV f) / t ^ 21
  convert l using 1 <;> first | rfl | ring
lemma key (h : A.Facts) {f g} (hf : (ion 46).IsState f) (hg : (ion 47).IsState g) (a : (ion 46).energy f ≤ (ion 46).groundEnergy+1e-12) (b : (ion 47).energy g ≤ (ion 47).groundEnergy+1e-12) : (∫ x, g x*f x)^2 ≤ 0.9999912 := by
  obtain ⟨R,e⟩ := trialb h
  --> R : ∀ (Z : ℝ), Regular (ion Z);  e : (ion 46).groundEnergy ≤ -2268
  have tf : Test f := ⟨hf.1,hf.2.1⟩
  have tg : Test g := ⟨hg.1,hg.2.1⟩
  rw [eion _ tf] at a
  --> a : TT f - 46 * WW f + VV f ≤ (ion 46).groundEnergy + 1e-12
  rw [eion _ tg] at b
  --> b : TT g - 47 * WW g + VV g ≤ (ion 47).groundEnergy + 1e-12
  have k : 1.112 ≤ WW g-WW f-(TT f+TT g)/4500 := by
    linarith [scal (R 46) hf 1.000001 (by norm_num),scal (R 46) hf 0.999999 (by norm_num),scal (R 47) hg 1.000001 (by norm_num),scal (R 47) hg 0.999999 (by norm_num),scal (R 47) hf (47/46) (by norm_num),scal (R 46) hg (46/47) (by norm_num),show 0≤VV f by unfold VV; /-> ⊢ 0 ≤ ∑ i, ∑ j < i, ∫ (x : Config 7), 1 / ‖x i - x j‖ * f x ^ 2 -/ positivity]
  have u := witness tf tg
  --> u : WW g - WW f ≤ 126000 * (((∫ (x : Config 7), f x ^ 2) + ∫ (x : Config 7), g x ^ 2) - 2 * ∫ (x : Config 7), g x * f x) + (TT f + TT g) / 4500
  have v := witness tf (g:=fun x => -g x) ⟨hg.1.neg,hg.2.1.neg⟩
  --> v : (WW fun x => -g x) - WW f ≤ 126000 * (((∫ (x : Config 7), f x ^ 2) + ∫ (x : Config 7), (-g x) ^ 2) - 2 * ∫ (x : Config 7), -g x * f x) + (TT f + TT fun x => -g x) / 4500
  rw [show WW (fun x => -g x)=WW g by simp [WW],show TT (fun x => -g x)=TT g by simp [TT,gradSqOf,pd]] at v
  --> v : WW g - WW f ≤ … + (TT f + TT g) / 4500
  simp only [neg_sq,neg_mul,integral_neg,hf.2.2.2,hg.2.2.2] at u v
  --> u : WW g - WW f ≤ 126000 * (1 + 1 - 2 * ∫ (x : Config 7), g x * f x) + (TT f + TT g) / 4500
  --> v : WW g - WW f ≤ 126000 * (1 + 1 - 2 * -∫ (a : Config 7), g a * f a) + (TT f + TT g) / 4500
  exact (sq_le_sq' (b:=0.99999559) (by linarith) (by linarith)).trans (by norm_num)
lemma near {S : Particles 7} (R : Regular S) {e : ℝ} (h : 0<e) : ∃ f, S.IsState f ∧ S.energy f ≤ S.groundEnergy+e := by
  by_contra! c
  linarith [R.le_groundEnergy_iff_states.2 fun f h => (c f h).le]
lemma both (h : A.Facts) : 0≤quantity ∧ quantity≤0.9999912 := by
  have k (s : Set ℝ) (a : 0∈s) (b : ∀ x∈s, x≤0.9999912) : 0 ≤ sSup s ∧ sSup s≤0.9999912 := ⟨le_csSup ⟨_,b⟩ a,csSup_le ⟨_,a⟩ b⟩
  refine k _ ⟨1,one_pos,fun _ _ _ _ _ _ => sq_nonneg _⟩ ?_
  --> ⊢ ∀ x ∈ {a | ∃ ε > 0, ∀ (ψ φ : (Fin 7 → Space) → ℝ), before.IsState ψ → after.IsState φ → before.energy ψ ≤ before.groundEnergy + ε → after.energy φ ≤ after.groundEnergy + ε → a ≤ (fun ψ φ => (∫ (x : Fin 7 → Space), φ x * ψ x) ^ 2) ψ φ}, x ≤ 0.9999912
  rintro x ⟨e,p,H⟩
  --> x e : ℝ;  p : e > 0
  --> H : ∀ (ψ φ : (Fin 7 → Space) → ℝ), before.IsState ψ → after.IsState φ → before.energy ψ ≤ before.groundEnergy + e → after.energy φ ≤ after.groundEnergy + e → x ≤ (fun ψ φ => (∫ (x : Fin 7 → Space), φ x * ψ x) ^ 2) ψ φ
  have q : 0 < min e 1e-12 := lt_min p (by norm_num)
  obtain ⟨f,hf,a⟩ := near ((trialb h).1 46) q
  --> f : (Fin 7 → Space) → ℝ;  hf : (ion 46).IsState f
  --> a : (ion 46).energy f ≤ (ion 46).groundEnergy + min e 1e-12
  obtain ⟨g,hg,b⟩ := near ((trialb h).1 47) q
  --> g : (Fin 7 → Space) → ℝ;  hg : (ion 47).IsState g
  --> b : (ion 47).energy g ≤ (ion 47).groundEnergy + min e 1e-12
  rw [add_min,le_min_iff] at a b
  --> a : (ion 46).energy f ≤ (ion 46).groundEnergy + e ∧ (ion 46).energy f ≤ (ion 46).groundEnergy + 1e-12
  --> b : (ion 47).energy g ≤ (ion 47).groundEnergy + e ∧ (ion 47).energy g ≤ (ion 47).groundEnergy + 1e-12
  exact (H f g hf hg a.1 b.1).trans (key h hf hg a.2 b.2)
theorem main : Facts → Claim (0.0) ∧ ¬Claim (0.99999121) :=
  fun h => by
    --> ⊢ Claim 0.0 ∧ ¬Claim 0.99999121
    obtain ⟨a,b⟩ := both h.A
    --> a : 0 ≤ quantity;  b : quantity ≤ 0.9999912
    unfold Claim
    --> ⊢ 0.0 ≤ quantity ∧ ¬0.99999121 ≤ quantity
    constructor <;> linarith
end
```
